# Confined AlS: bounds proved in Lean

## Problem

I want rigorous lower and upper bounds on the ground-state energy of AlS with its nuclei 3.881 bohr apart under confinement, in hartree. A hard wall, on which the wave function vanishes, keeps the electrons inside an ellipsoid about the origin, with semi-axes of 2.6, 2.1 and 5.8 bohr along x, y and z. Otherwise the Hamiltonian is the nonrelativistic Coulomb one, with fixed point nuclei, and the energy includes their repulsion. The Lean file below gives their positions in bohr.

## Result

The exact value is between -3820.81 and 873.04.

## The claim in Lean 4

```lean
import Mathlib

open MeasureTheory

abbrev Space := EuclideanSpace ℝ (Fin 3)

/-- `N` quantum particles: their masses, their potential energy, and a condition on their wave function. -/
structure Particles (N : ℕ) where
  mass : Fin N → ℝ
  potential : (Fin N → Space) → ℝ
  Allowed : ((Fin N → Space) → ℝ) → Prop

def Particles.IsState {N : ℕ} (S : Particles N) (ψ : (Fin N → Space) → ℝ) : Prop :=
  ContDiff ℝ (⊤ : ℕ∞) ψ ∧ HasCompactSupport ψ ∧ S.Allowed ψ ∧ ∫ x, ψ x ^ 2 = 1

noncomputable def kinetic {N : ℕ} (mass : Fin N → ℝ) (ψ : (Fin N → Space) → ℝ)
    (x : Fin N → Space) : ℝ :=
  ∑ i, ∑ k, fderiv ℝ ψ x (Pi.single i (EuclideanSpace.single k 1)) ^ 2 / (2 * mass i)

noncomputable def Particles.energy {N : ℕ} (S : Particles N) (ψ : (Fin N → Space) → ℝ) : ℝ :=
  ∫ x, (kinetic S.mass ψ x + S.potential x * ψ x ^ 2)

noncomputable def Particles.groundEnergy {N : ℕ} (S : Particles N) : ℝ :=
  sInf (S.energy '' {ψ | S.IsState ψ})

/-- The Pauli principle for electrons, of which the first `up` have spin up and the rest spin down. -/
def Pauli {N : ℕ} (up : ℕ) (ψ : (Fin N → Space) → ℝ) : Prop :=
  ∀ i j : Fin N, i ≠ j → (i.val < up ↔ j.val < up) → ∀ x, ψ (x ∘ Equiv.swap i j) = -ψ x

/-- The Coulomb energy of electrons at `x`, among nuclei given as (charge, position). -/
noncomputable def coulomb {N : ℕ} (nuclei : List (ℝ × Space)) (x : Fin N → Space) : ℝ :=
  ∑ i, ((∑ j ∈ Finset.Iio i, 1 / ‖x i - x j‖) - (nuclei.map fun n => n.1 / ‖x i - n.2‖).sum)

/-- The Coulomb repulsion of the nuclei, with each pair counted once. -/
noncomputable def nuclearRepulsion : List (ℝ × Space) → ℝ
  | [] => 0
  | n :: rest => (rest.map fun m => n.1 * m.1 / ‖n.2 - m.2‖).sum + nuclearRepulsion rest

/-- `N` electrons, `up` of them with spin up, among fixed nuclei. -/
noncomputable def molecule (N up : ℕ) (nuclei : List (ℝ × Space)) : Particles N where
  mass _ := 1
  potential x := coulomb nuclei x + nuclearRepulsion nuclei
  Allowed := Pauli up

/-- The same particles, with a further condition on their wave function. -/
def Particles.restrict {N : ℕ} (S : Particles N) (P : ((Fin N → Space) → ℝ) → Prop) : Particles N :=
  { S with Allowed := fun ψ => S.Allowed ψ ∧ P ψ }

/-- The same particles, with `V` added to their potential energy. -/
def Particles.perturb {N : ℕ} (S : Particles N) (V : (Fin N → Space) → ℝ) : Particles N :=
  { S with potential := fun x => S.potential x + V x }

/-- The energy levels, by the min-max principle. They are counted from 0, with multiplicity. -/
noncomputable def Particles.level {N : ℕ} (S : Particles N) (k : ℕ) : ℝ :=
  sInf {E | ∃ ψ : Fin (k + 1) → (Fin N → Space) → ℝ, ∀ c : Fin (k + 1) → ℝ, ∑ a, c a ^ 2 = 1 →
    S.IsState (∑ a, c a • ψ a) ∧ S.energy (∑ a, c a • ψ a) ≤ E}

noncomputable def mean {N : ℕ} (f ψ : (Fin N → Space) → ℝ) : ℝ :=
  ∫ x, f x * ψ x ^ 2

/-- The value of `A` in the ground state, or its least value if there are several: the lower limit of
`A ψ` as the energy of `ψ` tends to the lowest. -/
noncomputable def Particles.groundValue {N : ℕ} (S : Particles N) (A : ((Fin N → Space) → ℝ) → ℝ) : ℝ :=
  sSup {a | ∃ ε > 0, ∀ ψ, S.IsState ψ → S.energy ψ ≤ S.groundEnergy + ε → a ≤ A ψ}

/-- The same particles, kept inside `region` by a hard wall. -/
def Particles.confine {N : ℕ} (S : Particles N) (region : Set Space) : Particles N :=
  S.restrict fun ψ => ∀ x, ψ x ≠ 0 → ∀ i, x i ∈ region

noncomputable def nuclei : List (ℝ × Space) :=
  [(16, !₂[0, 0, 1.74]), (13, !₂[0, 0, -2.141])]

def region : Set Space :=
  {r | (r 0 / 2.6) ^ 2 + (r 1 / 2.1) ^ 2 + (r 2 / 5.8) ^ 2 < 1}

noncomputable def quantity : ℝ :=
  ((molecule 29 15 nuclei).confine region).groundEnergy

def Claim (bound : ℝ) : Prop :=
  bound ≤ quantity
```

## Numerical facts

These assertions were checked in ball arithmetic. The proof assumes them, as the proposition `Facts` about exact real numbers, with their definitions in the namespace `Numerics`. A body of `...` stands for an array in the certificate.

```python
def cc(i: Nat, k: Nat) -> Real: ...
def ww(i: Nat, k: Nat) -> Real: ...
def gap(i: Nat, j: Nat) -> Real:
    return sqrt(sum(max(abs(cc(i,k)-cc(j,k))-ww(i,k)-ww(j,k),0)**2 for k in range(3)))
def far(i: Nat, z: Real) -> Real:
    return sqrt(sum((abs(cc(i,k)-(z if k==2 else 0))+ww(i,k))**2 for k in range(3)))
def en(i: Nat) -> Real:
    return sum(4.9/ww(i,k)**2 for k in range(3))/2+sum(0 if i==j else 1/gap(i,j) for j in range(29))/2-16/far(i,1.74)-13/far(i,-2.141)
assert all(0<ww(i,k) for i in range(29) for k in range(3))
assert all(i==j or 0<gap(i,j) for i in range(29) for j in range(29))
assert all(((abs(cc(i,0))+ww(i,0))/2.6)**2+((abs(cc(i,1))+ww(i,1))/2.1)**2+((abs(cc(i,2))+ww(i,2))/5.8)**2<1 for i in range(29))
assert sum(en(i) for i in range(29))+53.6<873.04
assert 0<sum(en(i) for i in range(29))
```

The certificate's arrays, by value or by size: cc: 29 × 3; ww: 29 × 3.

## Proof

Comments that start with `-->` or `/->` are Lean's own output: what is new in the first goal and its hypotheses before the next tactic, apart from very long entries. In them, … is a subterm that hasn't changed since that goal or hypothesis was last shown.

```lean
noncomputable section
open Filter Topology Numerics
abbrev I := Fin 29
abbrev X := I → Space
abbrev Sm (f:X→ℝ) := ContDiff ℝ (⊤:ℕ∞) f
def ev (i:I) (k:Fin 3):X := Pi.single i (EuclideanSpace.single k 1)
def D (v:X) (f:X→ℝ) (x:X) := fderiv ℝ f x v
lemma sD {f} (h:Sm f) (v):Sm (D v f) := (h.fderiv_right (by simp)).clm_apply contDiff_const
lemma lin {f} (h:Sm f) (v x:X) (t:ℝ):HasDerivAt (fun t:ℝ=>f (x+t•v)) (D v f (x+t•v)) t := by
 have a:HasDerivAt (fun t:ℝ=>x+t•v) v t := by simpa using ((hasDerivAt_id t).smul_const v).const_add x
 exact (h.differentiable (by simp) _).hasFDerivAt.comp_hasDerivAt t a
lemma De {f} (h:Sm f) (v x:X):D v f x=deriv (fun t:ℝ=>f (x+t•v)) 0 := by
 rw [(lin h v x 0).deriv];/-> ⊢ D v f x = D v f (x + 0 • v) -/ simp
lemma Dm {f g} (h:Sm f) (j:Sm g) (v x):D v (fun x=>f x*g x) x=f x*D v g x+g x*D v f x := by
 simp [D,fderiv_fun_mul (h.differentiable (by simp) x) (j.differentiable (by simp) x)]
lemma ic {f g:X→ℝ} (c:HasCompactSupport f) (h:Continuous g) (z:∀x,f x=0 → g x=0):Integrable g :=
 h.integrable_of_hasCompactSupport (c.mono fun x a b=>a (z x b))
lemma i2 {f} (h:Sm f) (c:HasCompactSupport f):Integrable fun x=>f x^2 := ic c (h.continuous.pow 2) (by simp)
def P (f:X→ℝ) := Integrable f ∧ 0≤∫x,f x
lemma P.add {f g} (a:P f) (b:P g):P fun x=>f x+g x := ⟨a.1.add b.1,by rw [integral_add a.1 b.1];exact add_nonneg a.2 b.2⟩
lemma Ps {n} {f:Fin n→X→ℝ} (h:∀i,P (f i)):P fun x=>∑i,f i x :=
 ⟨integrable_finset_sum _ fun i _=>(h i).1,by rw [integral_finset_sum _ fun i _=>(h i).1];/-> ⊢ 0 ≤ ∑ i, ∫ (a : X), f i a -/ exact Finset.sum_nonneg fun i _=>(h i).2⟩
lemma sl {n} {f g:Fin n→ℝ} (h:∀i,f i≤g i):∑i,f i≤∑i,g i := Finset.sum_le_sum fun i _=>h i
lemma PD {f g} (a:Sm g) (b:Sm f) (c:HasCompactSupport f) (v):P (D v fun x=>g x*f x) := by
 have h:Sm _:=a.mul b
 --> h : Sm fun x => g x * f x
 have d:HasCompactSupport fun x=>g x*f x:=c.mul_left
 have i:Integrable (D v fun x=>g x*f x):=(sD h v).continuous.integrable_of_hasCompactSupport (d.fderiv_apply ℝ v)
 have:=integral_mul_fderiv_eq_neg_fderiv_mul_of_integrable (μ:=volume) (f:=fun _:X=>(1:ℝ)) (g:=fun x=>g x*f x) (v:=v) (by simp) (i.const_mul 1) ((h.continuous.integrable_of_hasCompactSupport d).const_mul 1) (by simp) (fun x _=>h.differentiable (by simp) x)
 --> this : ∫ (x : X), 1 * (fderiv ℝ (fun x => g x * f x) x) v = -∫ (x : X), (fderiv ℝ (fun x => 1) x) v * (g x * f x)
 exact ⟨i,ge_of_eq (by simpa [D] using this)⟩
lemma an (i:I) (a:Space):∀ᵐx:X,0<‖x i-a‖ := by
 filter_upwards [Measure.ae_eval_ne (fun _:I=>(volume:Measure Space)) i a] with x h
 --> x : X;  h : x i ≠ a
 exact norm_pos_iff.2 (sub_ne_zero.2 h)
lemma nn (a b:Space):‖a-b‖=√(∑k,(a k-b k)^2) := by simp [EuclideanSpace.norm_eq]
lemma hyd {f} (h:Sm f) (c:HasCompactSupport f) (i:I) (a:Space) (Z:ℝ) (z:0<Z):
 P fun x=>(∑k,D (ev i k) f x^2)+Z^2*f x^2-2*Z*f x^2/‖x i-a‖ := by
 let K:=fun x=>(∑k,D (ev i k) f x^2)+Z^2*f x^2
 have iK:Integrable K:=(integrable_finset_sum _ fun k _=>i2 (sD h _) (c.fderiv_apply ℝ _)).add ((i2 h c).const_mul _)
 let W:=fun (e:ℝ) (x:X)=>2*Z*f x^2/√(∑k,(x i k-a k)^2+e)
 have key (e:ℝ) (he:0<e):Integrable (W e) ∧ ∫x,W e x≤∫x,K x := by
  let s:=fun x:X=>√(∑k,(x i k-a k)^2+e)
  have sp x:0<s x:=by positivity
  have ss:Sm s:=ContDiff.sqrt (by fun_prop) fun x=>by positivity
  let G:=fun k (x:X)=>Z*(x i k-a k)/s x
  have sg k:Sm (G k):=ContDiff.div (by fun_prop) ss fun x=>(sp x).ne'
  have s2 x:s x^2=∑k,(x i k-a k)^2+e:=Real.sq_sqrt (by positivity)
  have dg k x:D (ev i k) (G k) x=(Z-G k x^2/Z)/s x := by
   have t:=hasDerivAt_id' (0:ℝ)
   --> t : HasDerivAt (fun x => x) 1 0
   have p:=sp x
   --> p : 0 < s x
   have d:=((t.add_const (x i k-a k)).const_mul Z).fun_div (((t.fun_mul (t.add_const (2*(x i k-a k)))).add_const (s x^2)).sqrt (by simp [p.ne'])) (by simp [p.le,p.ne'])
   --> d : HasDerivAt (fun y => Z * (y + ((x i).ofLp k - a.ofLp k)) / √(y * (y + 2 * ((x i).ofLp k - a.ofLp k)) + s x ^ 2)) ((Z * 1 * √(0 * (0 + 2 * ((x i).ofLp k - a.ofLp k)) + s x ^ 2) - Z * (0 + ((x i).ofLp k - a.ofLp k)) * ((1 * (0 + 2 * ((x i).ofLp k - a.ofLp k)) + 0 * 1) / (2 * √(0 * (0 + 2 * ((x i).ofLp k - a.ofLp k)) + s x ^ 2)))) / √(0 * (0 + 2 * ((x i).ofLp k - a.ofLp k)) + s x ^ 2) ^ 2) 0
   rw [De (sg k)]
   --> ⊢ deriv (fun t => G k (x + t • ev i k)) 0 = (Z - G k x ^ 2 / Z) / s x
   refine Eq.trans ?_ (d.deriv.trans ?_)
   --> ⊢ … = deriv (fun y => Z * (y + ((x i).ofLp k - a.ofLp k)) / √(y * (y + 2 * ((x i).ofLp k - a.ofLp k)) + s x ^ 2)) 0
   · congr 1;funext t;rw [s2];simp only [G,s];congr 2
     --> t : ℝ  ⊢ ((x + t • ev i k) i).ofLp k - a.ofLp k = t + ((x i).ofLp k - a.ofLp k)
     · simp [ev];/-> ⊢ (x i).ofLp k + t - a.ofLp k = t + ((x i).ofLp k - a.ofLp k) -/ ring
     --> t : ℝ
     --> ⊢ ∑ x_1, (((x + t • ev i k) i).ofLp x_1 - a.ofLp x_1) ^ 2 + e = t * (t + 2 * ((x i).ofLp k - a.ofLp k)) + (∑ x_1, ((x i).ofLp x_1 - a.ofLp x_1) ^ 2 + e)
     · fin_cases k <;> simp [ev,Fin.sum_univ_three] <;> ring
   --> ⊢ (Z * 1 * √(0 * (0 + 2 * ((x i).ofLp k - a.ofLp k)) + s x ^ 2) - Z * (0 + ((x i).ofLp k - a.ofLp k)) * ((1 * (0 + 2 * ((x i).ofLp k - a.ofLp k)) + 0 * 1) / (2 * √(0 * (0 + 2 * ((x i).ofLp k - a.ofLp k)) + s x ^ 2)))) / √(0 * (0 + 2 * ((x i).ofLp k - a.ofLp k)) + s x ^ 2) ^ 2 = (Z - G k x ^ 2 / Z) / s x
   · simp [G,p.le];/-> ⊢ (Z * s x - Z * ((x i).ofLp k - a.ofLp k) * (2 * ((x i).ofLp k - a.ofLp k) / (2 * s x))) / s x ^ 2 = (Z - (Z * ((x i).ofLp k - a.ofLp k) / s x) ^ 2 / Z) / s x -/ field_simp
  have iw:Integrable (W e):=ic c ((continuous_const.mul (h.continuous.pow 2)).div ss.continuous fun x=>(sp x).ne') (by simp +contextual [W])
  have p:=Ps fun k=>PD ((sg k).neg.mul h) h c (ev i k)
  --> p : P fun x => ∑ i_1, D (ev i i_1) (fun x => -G i_1 x * f x * f x) x
  have q:=p.2.trans (integral_mono (g:=fun x=>K x-W e x) p.1 (iK.sub iw) fun x=>by
   --> x : X  ⊢ ∑ i_1, D (ev i i_1) (fun x => -G i_1 x * f x * f x) x ≤ (fun x => K x - W e x) x
   have p:=sp x
   --> p : 0 < s x
   have b:∑k,G k x^2≤Z^2 := by
    simp only [G,div_pow,mul_pow,←Finset.sum_div,←Finset.mul_sum]
    --> ⊢ (Z ^ 2 * ∑ i_1, ((x i).ofLp i_1 - a.ofLp i_1) ^ 2) / s x ^ 2 ≤ Z ^ 2
    rw [div_le_iff₀ (by positivity),s2];gcongr;/-> ⊢ ∑ i_1, ((x i).ofLp i_1 - a.ofLp i_1) ^ 2 ≤ ∑ k, ((x i).ofLp k - a.ofLp k) ^ 2 + e -/ linarith
   have d:(∑k,G k x^2)/Z/s x*f x^2≤Z/s x*f x^2 := by
    gcongr;rw [div_le_iff₀ z];/-> ⊢ ∑ k, G k x ^ 2 ≤ Z * Z -/ linarith
   have r:=sl fun k=>sq_nonneg (D (ev i k) f x+G k x*f x)
   --> r : ∑ i, 0 ≤ ∑ i_1, (D (ev i i_1) f x + G i_1 x * f x) ^ 2
   replace b:=mul_le_mul_of_nonneg_right b (sq_nonneg (f x))
   --> b : (∑ k, G k x ^ 2) * f x ^ 2 ≤ Z ^ 2 * f x ^ 2
   change _≤K x-2*Z*f x^2/s x
   --> ⊢ ∑ i_1, D (ev i i_1) (fun x => -G i_1 x * f x * f x) x ≤ K x - 2 * Z * f x ^ 2 / s x
   have ng v (g:X→ℝ):D v (fun x=> -g x) x= -D v g x:=by simp [D]
   simp only [Dm ((sg _).neg.mul h) h,Dm (sg _).neg h,ng,dg,K,Fin.sum_univ_three] at b d r ⊢
   --> b : (G 0 x ^ 2 + G 1 x ^ 2 + G 2 x ^ 2) * f x ^ 2 ≤ Z ^ 2 * f x ^ 2
   --> d : (G 0 x ^ 2 + G 1 x ^ 2 + G 2 x ^ 2) / Z / s x * f x ^ 2 ≤ Z / s x * f x ^ 2
   --> r : 0 + 0 + 0 ≤ (D (ev i 0) f x + G 0 x * f x) ^ 2 + (D (ev i 1) f x + G 1 x * f x) ^ 2 + (D (ev i 2) f x + G 2 x * f x) ^ 2
   --> ⊢ -G 0 x * f x * D (ev i 0) f x + f x * (-G 0 x * D (ev i 0) f x + f x * -((Z - G 0 x ^ 2 / Z) / s x)) + (-G 1 x * f x * D (ev i 1) f x + f x * (-G 1 x * D (ev i 1) f x + f x * -((Z - G 1 x ^ 2 / Z) / s x))) + (-G 2 x * f x * D (ev i 2) f x + f x * (-G 2 x * D (ev i 2) f x + f x * -((Z - G 2 x ^ 2 / Z) / s x))) ≤ D (ev i 0) f x ^ 2 + D (ev i 1) f x ^ 2 + D (ev i 2) f x ^ 2 + Z ^ 2 * f x ^ 2 - 2 * Z * f x ^ 2 / s x
   linear_combination b+d+r)
  --> q : 0 ≤ ∫ (x : X), K x - W e x
  rw [integral_sub iK iw] at q
  --> q : 0 ≤ (∫ (a : X), K a) - ∫ (a : X), W e a
  exact ⟨iw,by linarith⟩
 have k (n:ℕ):=key (1/(n+1)) (by positivity)
 --> k : ∀ (n : ℕ), Integrable (W (1 / (↑n + 1))) volume ∧ ∫ (x : X), W (1 / (↑n + 1)) x ≤ ∫ (x : X), K x
 let V:=fun x:X=>2*Z*f x^2/‖x i-a‖
 have v:0≤ᵐ[volume]V:=.of_forall fun x=>by change (0:ℝ)≤_;/-> x : X  ⊢ 0 ≤ V x -/ positivity
 have m:AEStronglyMeasurable V volume:=by have:=h.continuous;/-> this : Continuous f -/ exact Measurable.aestronglyMeasurable (by fun_prop)
 have l:∫⁻x,ENNReal.ofReal (V x)≤.ofReal (∫x,K x) := by
  refine le_trans (le_of_eq (lintegral_congr_ae ?_)) ((lintegral_liminf_le' (u:=atTop) fun n=>(k n).1.aemeasurable.ennreal_ofReal).trans ?_)
  --> ⊢ (fun x => ENNReal.ofReal (V x)) =ᵐ[volume] fun a => liminf (fun i => ENNReal.ofReal (W (1 / (↑i + 1)) a)) atTop
  · filter_upwards [an i a] with x p
    --> x : X;  p : 0 < ‖x i - a‖
    --> ⊢ ENNReal.ofReal (V x) = liminf (fun i => ENNReal.ofReal (W (1 / (↑i + 1)) x)) atTop
    refine (ENNReal.tendsto_ofReal (tendsto_const_nhds.div ?_ p.ne')).liminf_eq.symm
    --> ⊢ Tendsto (fun i_1 => √(∑ k, ((x i).ofLp k - a.ofLp k) ^ 2 + 1 / (↑i_1 + 1))) atTop (𝓝 ‖x i - a‖)
    simpa [nn] using (tendsto_one_div_add_atTop_nhds_zero_nat.const_add (∑k,(x i k-a k)^2)).sqrt
  --> ⊢ liminf (fun i => ∫⁻ (a : X), ENNReal.ofReal (W (1 / (↑i + 1)) a)) atTop ≤ ENNReal.ofReal (∫ (x : X), K x)
  · refine liminf_le_of_frequently_le' (.of_forall fun n=>?_)
    --> n : ℕ  ⊢ ∫⁻ (a : X), ENNReal.ofReal (W (1 / (↑n + 1)) a) ≤ ENNReal.ofReal (∫ (x : X), K x)
    rw [←ofReal_integral_eq_lintegral_ofReal (k n).1 (.of_forall fun x=>by dsimp [W];/-> x : X  ⊢ 0 ≤ 2 * Z * f x ^ 2 / √(∑ k, ((x i).ofLp k - a.ofLp k) ^ 2 + 1 / (↑n + 1)) -/ positivity)]
    --> ⊢ ENNReal.ofReal (∫ (x : X), W (1 / (↑n + 1)) x) ≤ ENNReal.ofReal (∫ (x : X), K x)
    exact ENNReal.ofReal_le_ofReal (k n).2
 have iv:Integrable V:=⟨m,(hasFiniteIntegral_iff_ofReal v).2 (l.trans_lt ENNReal.ofReal_lt_top)⟩
 rw [←ofReal_integral_eq_lintegral_ofReal iv v,ENNReal.ofReal_le_ofReal_iff (integral_nonneg fun x=>by dsimp [K];positivity)] at l
 --> l : ∫ (x : X), V x ≤ ∫ (x : X), K x
 exact ⟨iK.sub iv,(sub_nonneg.2 l).trans (integral_sub iK iv).ge⟩
def S := (molecule 29 15 nuclei).confine region
def nu (z:ℝ):Space := !₂[0,0,z]
def ed (f:X→ℝ) (x:X) := kinetic S.mass f x+S.potential x*f x^2
lemma ee (f x):ed f x=∑i,((∑k,D (ev i k) f x^2)/2+((∑j∈Finset.Iio i,1/‖x i-x j‖)-(16/‖x i-nu 1.74‖+13/‖x i-nu (-2.141)‖))*f x^2)+208/3.881*f x^2 := by
 have:nuclearRepulsion nuclei=208/3.881:=by
  simp [nuclearRepulsion,nuclei,nn,Fin.sum_univ_three];/-> ⊢ 16 * 13 / √((1.74 + 2.141) ^ 2) = 208 / 3.881 -/ norm_num
 rw [Finset.sum_add_distrib,←Finset.sum_mul,add_assoc,←add_mul,←this]
 --> ⊢ ed f x = ∑ x_1, (∑ k, D (ev x_1 k) f x ^ 2) / 2 + (∑ i, … + nuclearRepulsion nuclei) * f x ^ 2
 simp [ed,S,Particles.confine,Particles.restrict,molecule,kinetic,coulomb,nuclei,nu,D,ev,Finset.sum_div]
lemma sb (k t r:ℝ) (a:|k|≤0.405) (b:|t|≤r):Real.sin (k*t)^2/r≤0.405*|Real.sin (k*t)| := by
 apply div_le_of_le_mul₀ ((abs_nonneg _).trans b) (by positivity)
 --> ⊢ Real.sin (k * t) ^ 2 ≤ 0.405 * |Real.sin (k * t)| * r
 have:|Real.sin (k*t)|≤0.405*r:=Real.abs_sin_le_abs.trans (by rw [abs_mul];/-> ⊢ |k| * |t| ≤ 0.405 * r -/ gcongr)
 nlinarith [sq_abs (Real.sin (k*t)),abs_nonneg (Real.sin (k*t))]
lemma low (f) (H:S.IsState f):-3820.81≤S.energy f := by
 obtain ⟨h,c,-,n⟩:=H
 --> h : ContDiff ℝ (↑⊤) f;  c : HasCompactSupport f;  n : ∫ (x : Fin 29 → Space), f x ^ 2 = 1
 change _≤∫x,ed f x
 --> ⊢ -3820.81 ≤ ∫ (x : X), ed f x
 by_cases ie:Integrable (ed f)
 swap
 --> ie : ¬Integrable (ed f) volume
 · rw [integral_undef ie];/-> ⊢ -3820.81 ≤ 0 -/ norm_num
 --> ie : Integrable (ed f) volume
 obtain ⟨k,hk⟩:∃k,k=Real.pi/7.762:=⟨_,rfl⟩
 have kb:|k|≤0.405:=by rw [abs_le,hk,show (7.762:ℝ)=7762/1000 by norm_num];/-> ⊢ -0.405 ≤ Real.pi / (7762 / 1000) ∧ Real.pi / (7762 / 1000) ≤ 0.405 -/ constructor <;> linarith [Real.pi_pos,Real.pi_lt_d4]
 let A:=fun i (x:X)=>Real.cos (k*(x i 2-1.74))
 let B:=fun i (x:X)=>Real.sin (k*(x i 2-1.74))
 have a i:Sm (A i):=by unfold Sm;/-> ⊢ ContDiff ℝ (↑⊤) (A i) -/ fun_prop
 have b i:Sm (B i):=by unfold Sm;/-> ⊢ ContDiff ℝ (↑⊤) (B i) -/ fun_prop
 have p:=Ps fun i=>(hyd ((a i).mul h) c.mul_left i (nu 1.74) 16 (by simp)).add (hyd ((b i).mul h) c.mul_left i (nu (-2.141)) 13 (by simp))
 --> p : P fun x => ∑ i, (∑ k, D (ev i k) (fun x => A i x * f x) x ^ 2 + 16 ^ 2 * (A i x * f x) ^ 2 - 2 * 16 * (A i x * f x) ^ 2 / ‖x i - nu 1.74‖ + (∑ k, D (ev i k) (fun x => B i x * f x) x ^ 2 + 13 ^ 2 * (B i x * f x) ^ 2 - 2 * 13 * (B i x * f x) ^ 2 / ‖x i - nu (-2.141)‖))
 have j:=(i2 h c).const_mul 3820.81
 --> j : Integrable (fun x => 3820.81 * f x ^ 2) volume
 have q:=p.2.trans (integral_mono (g:=fun x=>2*(ed f x+3820.81*f x^2)) p.1 ((ie.add j).const_mul 2) fun x=>by
  --> x : X
  --> ⊢ ∑ i, (∑ k, D (ev i k) (fun x => A i x * f x) x ^ 2 + 16 ^ 2 * (A i x * f x) ^ 2 - 2 * 16 * (A i x * f x) ^ 2 / ‖x i - nu 1.74‖ + (∑ k, D (ev i k) (fun x => B i x * f x) x ^ 2 + 13 ^ 2 * (B i x * f x) ^ 2 - 2 * 13 * (B i x * f x) ^ 2 / ‖x i - nu (-2.141)‖)) ≤ (fun x => 2 * (ed f x + 3820.81 * f x ^ 2)) x
  have z (u v:I→ℝ) (w:∀i,u i≤2*v i+267.2*f x^2):∑i,u i≤2*(∑i,v i+208/3.881*f x^2+3820.81*f x^2):=by
   have:=sl w
   --> this : ∑ i, u i ≤ ∑ i, (2 * v i + 267.2 * f x ^ 2)
   rw [Finset.sum_add_distrib,←Finset.mul_sum] at this
   --> this : ∑ i, u i ≤ 2 * ∑ i, v i + ∑ x_1, 267.2 * f x ^ 2
   simp at this;/-> this : ∑ i, u i ≤ 2 * ∑ i, v i + 29 * (267.2 * f x ^ 2) -/ linarith [sq_nonneg (f x)]
  simp only [ee];apply z;intro i
  --> i : I
  --> ⊢ … + … ≤ 2 * ((∑ k, D (ev i k) f x ^ 2) / 2 + (∑ j < i, 1 / ‖x i - x j‖ - (16 / ‖x i - nu 1.74‖ + 13 / ‖x i - nu (-2.141)‖)) * f x ^ 2) + 267.2 * f x ^ 2
  have o:A i x^2+B i x^2=1:=Real.cos_sq_add_sin_sq _
  have t l:=((((hasDerivAt_id' (0:ℝ)).mul_const (ev i l i 2)).const_add (x i 2)).sub_const 1.74).const_mul k
  --> t : ∀ (l : Fin 3), HasDerivAt (fun y => k * ((x i).ofLp 2 + y * (ev i l i).ofLp 2 - 1.74)) (k * (1 * (ev i l i).ofLp 2)) 0
  have d l:D (ev i l) (fun x=>A i x*f x) x^2+D (ev i l) (fun x=>B i x*f x) x^2=D (ev i l) f x^2+(k*ev i l i 2*f x)^2:=by
   rw [Dm (a i) h,Dm (b i) h,(De (a i) (ev i l) x).trans (t l).cos.deriv,(De (b i) (ev i l) x).trans (t l).sin.deriv]
   --> ⊢ (A i x * D (ev i l) f x + f x * (-Real.sin (k * ((x i).ofLp 2 + 0 * (ev i l i).ofLp 2 - 1.74)) * (k * (1 * (ev i l i).ofLp 2)))) ^ 2 + (B i x * D (ev i l) f x + f x * (Real.cos (k * ((x i).ofLp 2 + 0 * (ev i l i).ofLp 2 - 1.74)) * (k * (1 * (ev i l i).ofLp 2)))) ^ 2 = …
   simp only [zero_mul,add_zero,A,B] at o ⊢
   --> o : Real.cos (k * ((x i).ofLp 2 - 1.74)) ^ 2 + Real.sin (k * ((x i).ofLp 2 - 1.74)) ^ 2 = 1
   --> ⊢ (Real.cos (k * ((x i).ofLp 2 - 1.74)) * D (ev i l) f x + f x * (-Real.sin (k * ((x i).ofLp 2 - 1.74)) * (k * (1 * (ev i l i).ofLp 2)))) ^ 2 + (Real.sin (k * ((x i).ofLp 2 - 1.74)) * D (ev i l) f x + f x * (Real.cos (k * ((x i).ofLp 2 - 1.74)) * (k * (1 * (ev i l i).ofLp 2)))) ^ 2 = …
   linear_combination (D (ev i l) f x^2+(k*ev i l i 2*f x)^2)*o
  have r z:|x i 2-z|≤‖x i-nu z‖:=by simpa [nu] using PiLp.norm_apply_le (x i-nu z) 2
  have u:B i x^2/_≤0.405*|B i x|:=sb k _ _ kb (r 1.74)
  --> u : B i x ^ 2 / ‖x i - nu 1.74‖ ≤ 0.405 * |B i x|
  have v:=sb k _ _ kb (r (-2.141))
  --> v : Real.sin (k * ((x i).ofLp 2 - -2.141)) ^ 2 / ‖x i - nu (-2.141)‖ ≤ 0.405 * |Real.sin (k * ((x i).ofLp 2 - -2.141))|
  rw [show k*(x i 2- -2.141)=k*(x i 2-1.74)+Real.pi/2 by rw [hk];ring,Real.sin_add_pi_div_two] at v
  --> v : Real.cos (k * ((x i).ofLp 2 - 1.74)) ^ 2 / ‖x i - nu (-2.141)‖ ≤ 0.405 * |Real.cos (k * ((x i).ofLp 2 - 1.74))|
  change A i x^2/_≤0.405*|A i x| at v
  --> v : A i x ^ 2 / ‖x i - nu (-2.141)‖ ≤ 0.405 * |A i x|
  have w:256*A i x^2+169*B i x^2+12.96*|B i x|+10.53*|A i x|+k^2≤267.2:=by
   have:k^2≤0.165:=by nlinarith only [kb,sq_abs k,abs_nonneg k]
   linarith [sq_abs (A i x),sq_abs (B i x),sq_nonneg (|A i x|-1),sq_nonneg (|B i x|-0.0703),sq_nonneg (|B i x|-0.0702)]
  have e l:ev i l i 2=if 2=l then 1 else 0:=by simp [ev]
  have g:=sl fun l=>(d l).le
  --> g : ∑ i_1, (D (ev i i_1) (fun x => A i x * f x) x ^ 2 + D (ev i i_1) (fun x => B i x * f x) x ^ 2) ≤ ∑ i_1, (D (ev i i_1) f x ^ 2 + (k * (ev i i_1 i).ofLp 2 * f x) ^ 2)
  simp only [Fin.sum_univ_three,e,Fin.reduceEq,if_true,if_false] at g ⊢
  --> g : D (ev i 0) (fun x => A i x * f x) x ^ 2 + D (ev i 0) (fun x => B i x * f x) x ^ 2 + (D (ev i 1) (fun x => A i x * f x) x ^ 2 + D (ev i 1) (fun x => B i x * f x) x ^ 2) + (D (ev i 2) (fun x => A i x * f x) x ^ 2 + D (ev i 2) (fun x => B i x * f x) x ^ 2) ≤ D (ev i 0) f x ^ 2 + (k * 0 * f x) ^ 2 + (D (ev i 1) f x ^ 2 + (k * 0 * f x) ^ 2) + (D (ev i 2) f x ^ 2 + (k * 1 * f x) ^ 2)
  --> ⊢ D (ev i 0) (fun x => A i x * f x) x ^ 2 + D (ev i 1) (fun x => A i x * f x) x ^ 2 + D (ev i 2) (fun x => A i x * f x) x ^ 2 + 16 ^ 2 * (A i x * f x) ^ 2 - … + (D (ev i 0) (fun x => B i x * f x) x ^ 2 + D (ev i 1) (fun x => B i x * f x) x ^ 2 + D (ev i 2) (fun x => B i x * f x) x ^ 2 + 13 ^ 2 * (B i x * f x) ^ 2 - …) ≤ 2 * ((D (ev i 0) f x ^ 2 + D (ev i 1) f x ^ 2 + D (ev i 2) f x ^ 2) / 2 + …) + 267.2 * f x ^ 2
  have y:0≤∑j∈Finset.Iio i,1/‖x i-x j‖:=by positivity
  linear_combination g+f x^2*(w+32*u+26*v+2*y-o*(32/‖x i-nu 1.74‖+26/‖x i-nu (-2.141)‖)))
 --> q : 0 ≤ ∫ (x : X), 2 * (ed f x + 3820.81 * f x ^ 2)
 rw [integral_const_mul,integral_add ie j,integral_const_mul,n] at q
 --> q : 0 ≤ 2 * ((∫ (a : X), ed f a) + 3820.81 * 1)
 linarith
def g (n:ℕ) (t:ℝ) := t⁻¹^n*expNegInvGlue t
lemma gd (n t):HasDerivAt (g n) (g (n+2) t-n*g (n+1) t) t := by
 have:=expNegInvGlue.hasDerivAt_polynomial_eval_inv_mul (Polynomial.X^n) t
 simp only [Polynomial.eval_pow,Polynomial.eval_X,Polynomial.derivative_X_pow] at this
 refine this.congr_deriv ?_
 cases n <;> simp [g] <;> ring
def u (t:ℝ) := g 0 (1+t)*g 0 (1-t)
@[fun_prop] lemma us:ContDiff ℝ (⊤:ℕ∞) u := by
 unfold u;simp only [g,pow_zero,one_mul]
 --> ⊢ ContDiff ℝ ↑⊤ fun t => expNegInvGlue (1 + t) * expNegInvGlue (1 - t)
 exact (expNegInvGlue.contDiff.comp (by fun_prop)).mul (expNegInvGlue.contDiff.comp (by fun_prop))
lemma un (t):u t≠0↔|t|<1 := by simp [u,g,abs_lt];/-> ⊢ t < 1 → (0 < 1 + t ↔ -1 < t) -/ grind
lemma uu (C a w:ℝ) (h:|a|<1):0≤C*u a*deriv (deriv fun t=>C*u (a+t/w)) 0+4.9/w^2*(C*u a)^2 := by
 have l (t:ℝ):=((hasDerivAt_id' t).div_const w).const_add a
 --> l : ∀ (t : ℝ), HasDerivAt (fun x => a + x / w) (1 / w) t
 have p n t:HasDerivAt (fun t=>g n (1+(a+t/w))) _ t:=(gd n _).comp t ((l t).const_add 1)
 --> p : ∀ (n : ℕ) (t : ℝ), HasDerivAt (fun t => g n (1 + (a + t / w))) ((g (n + 2) (1 + (a + t / w)) - ↑n * g (n + 1) (1 + (a + t / w))) * (1 / w)) t
 have q n t:HasDerivAt (fun t=>g n (1-(a+t/w))) _ t:=(gd n _).comp t ((l t).const_sub 1)
 --> q : ∀ (n : ℕ) (t : ℝ), HasDerivAt (fun t => g n (1 - (a + t / w))) ((g (n + 2) (1 - (a + t / w)) - ↑n * g (n + 1) (1 - (a + t / w))) * -(1 / w)) t
 unfold u
 --> ⊢ 0 ≤ C * (g 0 (1 + a) * g 0 (1 - a)) * deriv (deriv fun t => C * (g 0 (1 + (a + t / w)) * g 0 (1 - (a + t / w)))) 0 + 4.9 / w ^ 2 * (C * (g 0 (1 + a) * g 0 (1 - a))) ^ 2
 rw [funext fun t=>(((p 0 t).fun_mul (q 0 t)).const_mul C).deriv]
 --> ⊢ 0 ≤ C * (g 0 (1 + a) * g 0 (1 - a)) * deriv (fun t => C * ((g (0 + 2) (1 + (a + t / w)) - ↑0 * g (0 + 1) (1 + (a + t / w))) * (1 / w) * g 0 (1 - (a + t / w)) + g 0 (1 + (a + t / w)) * ((g (0 + 2) (1 - (a + t / w)) - ↑0 * g (0 + 1) (1 - (a + t / w))) * -(1 / w)))) 0 + …
 simp only [Nat.cast_zero,zero_mul,sub_zero,zero_add]
 --> ⊢ 0 ≤ C * (g 0 (1 + a) * g 0 (1 - a)) * deriv (fun t => C * (g 2 (1 + (a + t / w)) * (1 / w) * g 0 (1 - (a + t / w)) + g 0 (1 + (a + t / w)) * (g 2 (1 - (a + t / w)) * -(1 / w)))) 0 + …
 rw [(((((p 2 0).mul_const _).fun_mul (q 0 0)).fun_add ((p 0 0).fun_mul ((q 2 0).mul_const _))).const_mul C).deriv]
 have b:1+a≠0:=by grind
 have c:1-a≠0:=by grind
 have:=mul_nonneg (sq_nonneg (C*g 0 (1+a)*g 0 (1-a)/w/(1+a)^2/(1-a)^2)) (show 0≤12*a^4+8*a^2-4+4.9*(1-a^2)^4 by nlinarith [sq_nonneg ((1-a^2)^2-0.72),sq_nonneg (a^2-0.16)])
 --> this : 0 ≤ (C * g 0 (1 + a) * g 0 (1 - a) / w / (1 + a) ^ 2 / (1 - a) ^ 2) ^ 2 * (12 * a ^ 4 + 8 * a ^ 2 - 4 + 4.9 * (1 - a ^ 2) ^ 4)
 --> ⊢ (long)
 refine this.trans_eq ?_
 simp only [g,zero_div,add_zero,inv_pow];push_cast;field_simp;/-> ⊢ C ^ 2 * expNegInvGlue (1 + a) ^ 2 * expNegInvGlue (1 - a) ^ 2 * (a ^ 2 * (a ^ 2 * 12 + 8) - 4 + 4.9 * (1 - a ^ 2) ^ 4) / w ^ 2 = C ^ 2 * expNegInvGlue (1 + a) ^ 2 * expNegInvGlue (1 - a) ^ 2 * ((1 - a) ^ 2 * ((1 - a) ^ 2 * (1 - (1 + a) * 2) + -((1 + a) ^ 2 * (1 - (1 - a) * 0))) + (1 + a) ^ 2 * (-((1 - a) ^ 2 * (1 - (1 + a) * 0)) + (1 + a) ^ 2 * (1 - (1 - a) * 2)) + (1 + a) ^ 4 * (1 - a) ^ 4 * 4.9) / w ^ 2 -/ ring
def ob (a:I) (r:Space) := ∏k:Fin 3,u ((r k-cc a k)/ww a k)
def M (a i:I):ℝ := if (a.val<15↔i.val<15) then 1 else 0
abbrev Pe := Equiv.Perm I
def T (s:Pe) (x:X) := ((s.sign:ℤ)*∏i,M (s i) i)*∏i,ob (s i) (x i)
def F (x:X) := ∑s,T s x
def In (a:I) (r:Space) := ∀k:Fin 3,|r k-cc a k|<ww a k
lemma Tu {s x} (h:T s x≠0) (i) (k:Fin 3):|(x i k-cc (s i) k)/ww (s i) k|<1 :=
 (un _).1 (Finset.prod_ne_zero_iff.1 (Finset.prod_ne_zero_iff.1 (right_ne_zero_of_mul h) i (by simp)) k (by simp))
lemma Ti (H:Facts) {s x} (h:T s x≠0) (i):In (s i) (x i) := fun k=>by
 --> ⊢ |(x i).ofLp k - cc ↑(s i) ↑k| < ww ↑(s i) ↑k
 have w:=H.1 _ (s i).2 _ k.2
 --> w : 0 < ww ↑(s i) ↑k
 have:=Tu h i k
 --> this : |((x i).ofLp k - cc ↑(s i) ↑k) / ww ↑(s i) ↑k| < 1
 rwa [abs_div,abs_of_pos w,div_lt_one w] at this
lemma gp (H:Facts) {a b r q} (h:In a r) (j:In b q) (n:a≠b):0<gap a b ∧ gap a b≤‖r-q‖ := by
 refine ⟨(H.2.1 _ a.2 _ b.2).resolve_left (Fin.val_injective.ne n),?_⟩
 --> ⊢ gap ↑a ↑b ≤ ‖r - q‖
 rw [nn,gap,Finset.sum_range]
 --> ⊢ √(∑ i, max (|cc ↑a ↑i - cc ↑b ↑i| - ww ↑a ↑i - ww ↑b ↑i) 0 ^ 2) ≤ √(∑ k, (r.ofLp k - q.ofLp k) ^ 2)
 refine Real.sqrt_le_sqrt (sl fun k=>sq_le_sq.2 ?_)
 --> k : Fin 3  ⊢ |max (|cc ↑a ↑k - cc ↑b ↑k| - ww ↑a ↑k - ww ↑b ↑k) 0| ≤ |r.ofLp k - q.ofLp k|
 rw [abs_of_nonneg (le_max_right _ _)];refine max_le ?_ (abs_nonneg _)
 --> ⊢ |cc ↑a ↑k - cc ↑b ↑k| - ww ↑a ↑k - ww ↑b ↑k ≤ |r.ofLp k - q.ofLp k|
 linarith [h k,j k,abs_sub_le (cc a k) (r k) (cc b k),abs_sub_le (r k) (q k) (cc b k),abs_sub_comm (r k) (cc a k)]
lemma FT (H:Facts) {s x} (h:T s x≠0):F x=T s x := by
 refine Fintype.sum_eq_single s fun t n=>?_
 --> t : Pe;  n : t ≠ s  ⊢ T t x = 0
 by_contra j
 --> j : ¬T t x = 0  ⊢ False
 refine n (Equiv.ext fun i=>?_)
 --> i : I  ⊢ t i = s i
 by_contra m
 --> m : ¬t i = s i  ⊢ False
 have:=gp H (Ti H j i) (Ti H h i) m
 --> this : 0 < gap ↑(t i) ↑(s i) ∧ gap ↑(t i) ↑(s i) ≤ ‖x i - x i‖
 simp at this;/-> this : 0 < gap ↑(t i) ↑(s i) ∧ gap ↑(t i) ↑(s i) ≤ 0 -/ linarith
lemma Fe {x} (h:F x≠0):∃s,T s x≠0 := by
 contrapose! h;/-> h : ∀ (s : Pe), T s x = 0  ⊢ F x = 0 -/ exact Fintype.sum_eq_zero _ h
lemma Fs:Sm F := ContDiff.sum fun s _=>contDiff_const.mul (contDiff_prod fun i _=>contDiff_prod fun k _=>by fun_prop)
lemma Fp:Pauli 15 F := by
 have d x:F x=(Matrix.of fun a i=>M a i*ob a (x i)).det:=by
  rw [Matrix.det_apply',F];refine Finset.sum_congr rfl fun s _=>?_
  --> s : Pe;  x✝ : s ∈ Finset.univ
  --> ⊢ T s x = ↑↑(Equiv.Perm.sign s) * ∏ i, Matrix.of (fun a i => M a i * ob a (x i)) (s i) i
  simp only [T,Matrix.of_apply,Finset.prod_mul_distrib,mul_assoc]
 intro i j n h x
 --> i j : Fin 29;  n : i ≠ j;  h : ↑i < 15 ↔ ↑j < 15;  x : Fin 29 → Space
 --> ⊢ F (x ∘ ⇑(Equiv.swap i j)) = -F x
 have:=Matrix.det_permute' (Equiv.swap i j) (Matrix.of fun a i=>M a i*ob a (x i))
 --> this : ((Matrix.of fun a i => M a i * ob a (x i)).submatrix id ⇑(Equiv.swap i j)).det = ↑↑(Equiv.Perm.sign (Equiv.swap i j)) * (Matrix.of fun a i => M a i * ob a (x i)).det
 simp only [Equiv.Perm.sign_swap n,Units.val_neg,Units.val_one,Int.cast_neg,Int.cast_one,neg_one_mul] at this
 --> this : ((Matrix.of fun a i => M a i * ob a (x i)).submatrix id ⇑(Equiv.swap i j)).det = -(Matrix.of fun a i => M a i * ob a (x i)).det
 rw [d,d,←this];apply congrArg Matrix.det;ext a l
 --> a l : I
 --> ⊢ Matrix.of (fun a i_1 => M a i_1 * ob a ((x ∘ ⇑(Equiv.swap i j)) i_1)) a l = (Matrix.of fun a i => M a i * ob a (x i)).submatrix id (⇑(Equiv.swap i j)) a l
 have:M a (Equiv.swap i j l)=M a l:=by clear this d;unfold M;/-> ⊢ (if ↑a < 15 ↔ ↑((Equiv.swap i j) l) < 15 then 1 else 0) = if ↑a < 15 ↔ ↑l < 15 then 1 else 0 -/ grind
 simp [this]
attribute [irreducible] F
lemma Fk (H:Facts) {s x} (h:T s x≠0) (N:ℝ) (i k):0≤N*F x*D (ev i k) (D (ev i k) fun x=>N*F x) x+4.9/ww (s i) k^2*(N*F x)^2 := by
 have sm:Sm fun x=>N*F x:=contDiff_const.mul Fs
 obtain ⟨C,c⟩:∃C,∀t:ℝ,T s (x+t•ev i k)=C*u ((x i k-cc (s i) k)/ww (s i) k+t/ww (s i) k):=by
  refine ⟨((s.sign:ℤ)*∏i,M (s i) i)*∏p∈Finset.univ.erase (i,k),u ((x p.1 p.2-cc (s p.1) p.2)/ww (s p.1) p.2),fun t=>?_⟩
  --> t : ℝ
  --> ⊢ T s (x + t • ev i k) = ((↑↑(Equiv.Perm.sign s) * ∏ i, M (s i) i) * ∏ p ∈ Finset.univ.erase (i, k), u (((x p.1).ofLp p.2 - cc ↑(s p.1) ↑p.2) / ww ↑(s p.1) ↑p.2)) * …
  unfold T ob
  --> ⊢ … * ∏ i_1, ∏ k_1, u ((((x + t • ev i k) i_1).ofLp k_1 - cc ↑(s i_1) ↑k_1) / ww ↑(s i_1) ↑k_1) = ((↑↑(Equiv.Perm.sign s) * ∏ i, M (s i) i) * …) * …
  rw [←Fintype.prod_prod_type',←Finset.prod_erase_mul _ _ (Finset.mem_univ (i,k)),←mul_assoc]
  --> ⊢ (… * ∏ x_1 ∈ Finset.univ.erase (i, k), u ((((x + t • ev i k) x_1.1).ofLp x_1.2 - cc ↑(s x_1.1) ↑x_1.2) / ww ↑(s x_1.1) ↑x_1.2)) * u ((((x + t • ev i k) (i, k).1).ofLp (i, k).2 - cc ↑(s (i, k).1) ↑(i, k).2) / ww ↑(s (i, k).1) ↑(i, k).2) = …
  refine congrArg₂ _ (congrArg _ (Finset.prod_congr rfl ?_)) (congrArg u (by simp [ev];/-> ⊢ ((x i).ofLp k + t - cc ↑(s i) ↑k) / ww ↑(s i) ↑k = … + t / ww ↑(s i) ↑k -/ ring))
  --> ⊢ ∀ x_1 ∈ Finset.univ.erase (i, k), … = u (((x x_1.1).ofLp x_1.2 - cc ↑(s x_1.1) ↑x_1.2) / ww ↑(s x_1.1) ↑x_1.2)
  rintro ⟨j,l⟩ m
  --> j : I;  l : Fin 3;  m : (j, l) ∈ Finset.univ.erase (i, k)
  --> ⊢ u ((((x + t • ev i k) (j, l).1).ofLp (j, l).2 - cc ↑(s (j, l).1) ↑(j, l).2) / ww ↑(s (j, l).1) ↑(j, l).2) = u (((x (j, l).1).ofLp (j, l).2 - cc ↑(s (j, l).1) ↑(j, l).2) / ww ↑(s (j, l).1) ↑(j, l).2)
  by_cases e:j=i
  --> e : j = i
  · have:l≠k:=by simpa [e] using m
    simp [ev,e,this]
  --> e : ¬j = i
  · simp [ev,e]
 have c0:=c 0
 --> c0 : T s (x + 0 • ev i k) = C * u (((x i).ofLp k - cc ↑(s i) ↑k) / ww ↑(s i) ↑k + 0 / ww ↑(s i) ↑k)
 simp only [zero_smul,add_zero,zero_div] at c0
 --> c0 : T s x = C * u (((x i).ofLp k - cc ↑(s i) ↑k) / ww ↑(s i) ↑k)
 have o:Continuous fun t:ℝ=>T s (x+t•ev i k):=by simp only [c];have:=us.continuous;/-> this : Continuous u  ⊢ Continuous fun t => C * u (((x i).ofLp k - cc ↑(s i) ↑k) / ww ↑(s i) ↑k + t / ww ↑(s i) ↑k) -/ fun_prop
 have e:(fun t:ℝ=>N*F (x+t•ev i k))=ᶠ[𝓝 0]fun t=>N*C*u ((x i k-cc (s i) k)/ww (s i) k+t/ww (s i) k):=by
  filter_upwards [(o.tendsto 0).eventually_ne (show _≠(0:ℝ) by simpa using h)] with t j
  --> t : ℝ;  j : T s (x + t • ev i k) ≠ 0
  --> ⊢ N * F (x + t • ev i k) = N * C * u (((x i).ofLp k - cc ↑(s i) ↑k) / ww ↑(s i) ↑k + t / ww ↑(s i) ↑k)
  rw [FT H j,c,mul_assoc]
 rw [De (sD sm _),←funext fun t=>(lin sm (ev i k) x t).deriv,e.deriv.deriv_eq,FT H h,c0,←mul_assoc N]
 --> ⊢ 0 ≤ N * C * u (((x i).ofLp k - cc ↑(s i) ↑k) / ww ↑(s i) ↑k) * deriv (deriv fun t => N * C * u (((x i).ofLp k - cc ↑(s i) ↑k) / ww ↑(s i) ↑k + t / ww ↑(s i) ↑k)) 0 + 4.9 / ww ↑(s i) ↑k ^ 2 * (N * C * u (((x i).ofLp k - cc ↑(s i) ↑k) / ww ↑(s i) ↑k)) ^ 2
 exact uu _ _ _ (Tu h i k)
lemma fb {a r} (h:In a r) (z):‖r-nu z‖≤far a z := by
 rw [nn,far,Finset.sum_range]
 --> ⊢ √(∑ k, (r.ofLp k - (nu z).ofLp k) ^ 2) ≤ √(∑ i, (|cc ↑a ↑i - if ↑i = 2 then z else 0| + ww ↑a ↑i) ^ 2)
 refine Real.sqrt_le_sqrt (sl fun k=>sq_le_sq.2 ?_)
 --> k : Fin 3  ⊢ |r.ofLp k - (nu z).ofLp k| ≤ ||cc ↑a ↑k - if ↑k = 2 then z else 0| + ww ↑a ↑k|
 have e:nu z k=if k.val=2 then z else 0:=by fin_cases k <;> simp [nu]
 rw [←e];refine le_trans ?_ (le_abs_self _);/-> ⊢ |r.ofLp k - (nu z).ofLp k| ≤ |cc ↑a ↑k - (nu z).ofLp k| + ww ↑a ↑k -/ linarith [h k,abs_sub_le (r k) (cc a k) (nu z k)]
lemma half (x:X):∑i,∑j∈Finset.Iio i,1/‖x i-x j‖=(∑i,∑j,1/‖x i-x j‖)/2 := by
 let a:=fun i j:I=>if j < i then 1/‖x i-x j‖ else 0
 have e i j:1/‖x i-x j‖=a i j+a j i:=by
  rcases lt_trichotomy i j with h|h|h
  --> h : i < j
  · simp [a,h,h.not_gt,norm_sub_rev]
  --> h : i = j
  · simp [a,h]
  --> h : j < i
  · simp [a,h,h.not_gt]
 have b i:∑j∈Finset.Iio i,1/‖x i-x j‖=∑j,a i j:=by simp only [a,←Finset.sum_filter,Finset.filter_gt_eq_Iio]
 simp only [b];simp only [e,Finset.sum_add_distrib];rw [Finset.sum_comm (f:=fun i j=>a j i)];/-> ⊢ ∑ x, ∑ j, a x j = (∑ x, ∑ j, a x j + ∑ y, ∑ x, a y x) / 2 -/ ring
lemma upp (H:Facts):∃f,S.IsState f ∧ S.energy f≤∑i:I,en i+53.6 := by
 have bd {a r} (h:In a r) (k:Fin 3):|r k|≤|cc a k|+ww a k:=by linarith [h k,abs_sub_abs_le_abs_sub (r k) (cc a k)]
 have rg x (h:F x≠0) i:x i∈region:=by
  obtain ⟨s,h⟩:=Fe h
  --> s : Pe;  h : T s x ≠ 0
  have b k:=pow_le_pow_left₀ (abs_nonneg _) (bd (Ti H h i) k) 2
  --> b : ∀ (k : Fin 3), |(x i).ofLp k| ^ 2 ≤ (|cc ↑(s i) ↑k| + ww ↑(s i) ↑k) ^ 2
  refine lt_of_le_of_lt ?_ (H.2.2.1 _ (s i).2)
  --> ⊢ ((x i).ofLp 0 / 2.6) ^ 2 + ((x i).ofLp 1 / 2.1) ^ 2 + ((x i).ofLp 2 / 5.8) ^ 2 ≤ ((|cc (↑(s i)) 0| + ww (↑(s i)) 0) / 2.6) ^ 2 + ((|cc (↑(s i)) 1| + ww (↑(s i)) 1) / 2.1) ^ 2 + ((|cc (↑(s i)) 2| + ww (↑(s i)) 2) / 5.8) ^ 2
  simp only [sq_abs,div_pow] at b ⊢
  --> b : ∀ (k : Fin 3), (x i).ofLp k ^ 2 ≤ (|cc ↑(s i) ↑k| + ww ↑(s i) ↑k) ^ 2
  --> ⊢ (x i).ofLp 0 ^ 2 / 2.6 ^ 2 + (x i).ofLp 1 ^ 2 / 2.1 ^ 2 + (x i).ofLp 2 ^ 2 / 5.8 ^ 2 ≤ (|cc (↑(s i)) 0| + ww (↑(s i)) 0) ^ 2 / 2.6 ^ 2 + (|cc (↑(s i)) 1| + ww (↑(s i)) 1) ^ 2 / 2.1 ^ 2 + (|cc (↑(s i)) 2| + ww (↑(s i)) 2) ^ 2 / 5.8 ^ 2
  gcongr ?_/_+?_/_+?_/_
  --> ⊢ (x i).ofLp 0 ^ 2 ≤ (|cc (↑(s i)) 0| + ww (↑(s i)) 0) ^ 2
  exacts [b 0,b 1,b 2]
 have c:HasCompactSupport F:=by
  refine .intro (isCompact_closedBall 0 6) fun x h=>?_
  --> x : X;  h : x ∉ Metric.closedBall 0 6  ⊢ F x = 0
  contrapose! h
  --> h : F x ≠ 0  ⊢ x ∈ Metric.closedBall 0 6
  rw [mem_closedBall_zero_iff,pi_norm_le_iff_of_nonneg (by simp)];intro i
  --> i : I  ⊢ ‖x i‖ ≤ 6
  have:=rg x h i
  --> this : x i ∈ region
  simp [region,EuclideanSpace.norm_eq,Real.sqrt_le_iff,Fin.sum_univ_three] at this ⊢
  --> this : ((x i).ofLp 0 / 2.6) ^ 2 + ((x i).ofLp 1 / 2.1) ^ 2 + ((x i).ofLp 2 / 5.8) ^ 2 < 1
  --> ⊢ (x i).ofLp 0 ^ 2 + (x i).ofLp 1 ^ 2 + (x i).ofLp 2 ^ 2 ≤ 6 ^ 2
  norm_num [div_pow] at this
  --> this : (x i).ofLp 0 ^ 2 / (169 / 25) + (x i).ofLp 1 ^ 2 / (441 / 100) + (x i).ofLp 2 ^ 2 / (841 / 25) < 1
  linarith [sq_nonneg (x i 0),sq_nonneg (x i 1)]
 have z:T 1 (fun i=>WithLp.toLp 2 fun k=>cc i k)≠0:=by simp [T,M,ob,(un 0).2]
 have p:0<∫x,F x^2:=integral_pos_of_integrable_nonneg_nonzero (Fs.continuous.pow 2) (i2 Fs c) (fun x=>sq_nonneg _) (pow_ne_zero 2 ((FT H z).trans_ne z))
 let N:=(√(∫x,F x^2))⁻¹
 let f:=fun x=>N*F x
 have h:Sm f:=contDiff_const.mul Fs
 have d:HasCompactSupport f:=c.mul_left
 have n:∫x,f x^2=1:=by simp only [f,mul_pow,integral_const_mul,N,inv_pow,Real.sq_sqrt p.le,inv_mul_cancel₀ p.ne']
 refine ⟨f,⟨h,d,⟨fun i j a b x=>by simp only [f,Fp i j a b x,mul_neg],fun x a=>rg x (right_ne_zero_of_mul a)⟩,n⟩,?_⟩
 --> ⊢ S.energy f ≤ ∑ i, en ↑i + 53.6
 change ∫x,ed f x≤_
 --> ⊢ ∫ (x : X), ed f x ≤ ∑ i, en ↑i + 53.6
 by_cases ie:Integrable (ed f)
 swap
 --> ie : ¬Integrable (ed f) volume
 · rw [integral_undef ie];have:=H.2.2.2.2;rw [Finset.sum_range] at this;/-> this : 0 < ∑ i, en ↑i ∧ True  ⊢ 0 ≤ ∑ i, en ↑i + 53.6 -/ linarith
 --> ie : Integrable (ed f) volume
 have p:=Ps fun i=>Ps fun k=>PD (sD h (ev i k)).neg h d (ev i k)
 --> p : P fun x => ∑ i, ∑ i_1, D (ev i i_1) (fun x => -D (ev i i_1) f x * f x) x
 have j:=(i2 h d).const_mul (∑i:I,en i+53.6)
 --> j : Integrable (fun x => (∑ i, en ↑i + 53.6) * f x ^ 2) volume
 have q:=integral_mono_ae (g:=fun x=>(∑i:I,en i+53.6)*f x^2-(∑i,∑k,D (ev i k) (fun x=> -D (ev i k) f x*f x) x)/2) ie (j.sub (p.1.div_const 2)) (by
  --> ⊢ ed f ≤ᵐ[volume] fun x => (∑ i, en ↑i + 53.6) * f x ^ 2 - (∑ i, ∑ k, D (ev i k) (fun x => -D (ev i k) f x * f x) x) / 2
  filter_upwards [ae_all_iff.2 fun i=>an i (nu 1.74),ae_all_iff.2 fun i=>an i (nu (-2.141))] with x a b
  --> x : X;  a : ∀ (i : I), 0 < ‖x i - nu 1.74‖;  b : ∀ (i : I), 0 < ‖x i - nu (-2.141)‖
  --> ⊢ ed f x ≤ (∑ i, en ↑i + 53.6) * f x ^ 2 - (∑ i, ∑ k, D (ev i k) (fun x => -D (ev i k) f x * f x) x) / 2
  have ng v (g:X→ℝ):D v (fun x=> -g x) x= -D v g x:=by simp [D]
  simp only [ee,Dm (sD h _).neg h,ng]
  --> ⊢ ∑ i, ((∑ k, D (ev i k) f x ^ 2) / 2 + (∑ j < i, 1 / ‖x i - x j‖ - (16 / ‖x i - nu 1.74‖ + 13 / ‖x i - nu (-2.141)‖)) * f x ^ 2) + 208 / 3.881 * f x ^ 2 ≤ (∑ i, en ↑i + 53.6) * f x ^ 2 - (∑ x_1, ∑ x_2, (-D (ev x_1 x_2) f x * D (ev x_1 x_2) f x + f x * -D (ev x_1 x_2) (D (ev x_1 x_2) f) x)) / 2
  by_cases z:F x=0
  --> z : F x = 0
  · have:f x=0:=by simp [f,z]
    simp [this,sq,neg_div,Finset.sum_div]
  --> z : ¬F x = 0
  obtain ⟨s,t⟩:=Fe z
  --> s : Pe;  t : T s x ≠ 0
  have k i:((∑j,1/‖x i-x j‖)/2-(16/‖x i-nu 1.74‖+13/‖x i-nu (-2.141)‖))*f x^2≤en (s i)*f x^2+(∑k,f x*D (ev i k) (D (ev i k) f) x)/2:=by
   have k:0≤∑k,(f x*D (ev i k) (D (ev i k) f) x+4.9/ww (s i) k^2*f x^2):=Finset.sum_nonneg fun k _=>Fk H t N i k
   have u:=one_div_le_one_div_of_le (a i) (fb (Ti H t i) _)
   --> u : 1 / far (↑(s i)) 1.74 ≤ 1 / ‖x i - nu 1.74‖
   have v:=one_div_le_one_div_of_le (b i) (fb (Ti H t i) _)
   --> v : 1 / far (↑(s i)) (-2.141) ≤ 1 / ‖x i - nu (-2.141)‖
   have r:∑j,1/‖x i-x j‖≤∑j:I,if (s i).val=j.val then 0 else 1/gap (s i) j:=by
    refine (sl fun j=>?_).trans (Equiv.sum_comp s _).le
    --> j : Fin 29  ⊢ 1 / ‖x i - x j‖ ≤ if ↑(s i) = ↑(s j) then 0 else 1 / gap ↑(s i) ↑(s j)
    simp only [Fin.val_inj];split_ifs with e
    --> e : s i = s j  ⊢ 1 / ‖x i - x j‖ ≤ 0
    · simp [s.injective e]
    --> e : ¬s i = s j  ⊢ 1 / ‖x i - x j‖ ≤ 1 / gap ↑(s i) ↑(s j)
    · have:=gp H (Ti H t i) (Ti H t j) e
      --> this : 0 < gap ↑(s i) ↑(s j) ∧ gap ↑(s i) ↑(s j) ≤ ‖x i - x j‖
      exact one_div_le_one_div_of_le this.1 this.2
   simp only [en,Finset.sum_range,Fin.sum_univ_three] at k ⊢
   --> k : 0 ≤ f x * D (ev i 0) (D (ev i 0) f) x + 4.9 / ww ↑(s i) ↑0 ^ 2 * f x ^ 2 + (f x * D (ev i 1) (D (ev i 1) f) x + 4.9 / ww ↑(s i) ↑1 ^ 2 * f x ^ 2) + (f x * D (ev i 2) (D (ev i 2) f) x + 4.9 / ww ↑(s i) ↑2 ^ 2 * f x ^ 2)
   --> ⊢ … ≤ ((4.9 / ww ↑(s i) ↑0 ^ 2 + 4.9 / ww ↑(s i) ↑1 ^ 2 + 4.9 / ww ↑(s i) ↑2 ^ 2) / 2 + (∑ i_1, if ↑(s i) = ↑i_1 then 0 else 1 / gap ↑(s i) ↑i_1) / 2 - 16 / far (↑(s i)) 1.74 - 13 / far (↑(s i)) (-2.141)) * f x ^ 2 + (f x * D (ev i 0) (D (ev i 0) f) x + f x * D (ev i 1) (D (ev i 1) f) x + f x * D (ev i 2) (D (ev i 2) f) x) / 2
   linear_combination k/2+f x^2*(r/2+16*u+13*v)
  have k:=sl k
  --> k : ∑ i, … ≤ ∑ i, (en ↑(s i) * f x ^ 2 + …)
  simp only [mul_neg,neg_mul,←sq,Finset.sum_add_distrib,Finset.sum_neg_distrib,←Finset.sum_mul,Finset.sum_sub_distrib,←Finset.sum_div,half,Equiv.sum_comp s (fun i:I=>en i)] at k ⊢
  --> k : ((∑ i, ∑ j, 1 / ‖x i - x j‖) / 2 - (∑ x_1, 16 / ‖x x_1 - nu 1.74‖ + ∑ x_1, 13 / ‖x x_1 - nu (-2.141)‖)) * f x ^ 2 ≤ (∑ i, en ↑i) * f x ^ 2 + (∑ i, ∑ k, f x * D (ev i k) (D (ev i k) f) x) / 2
  --> ⊢ (∑ i, ∑ k, D (ev i k) f x ^ 2) / 2 + ((∑ i, ∑ j, 1 / ‖x i - x j‖) / 2 - (∑ x_1, 16 / ‖x x_1 - nu 1.74‖ + ∑ x_1, 13 / ‖x x_1 - nu (-2.141)‖)) * f x ^ 2 + 208 / 3.881 * f x ^ 2 ≤ (∑ i, en ↑i + 53.6) * f x ^ 2 - (-∑ x_1, ∑ x_2, D (ev x_1 x_2) f x ^ 2 + -∑ x_1, ∑ x_2, f x * D (ev x_1 x_2) (D (ev x_1 x_2) f) x) / 2
  linarith [sq_nonneg (f x)])
 --> q : ∫ (x : X), ed f x ≤ ∫ (x : X), (∑ i, en ↑i + 53.6) * f x ^ 2 - (∑ i, ∑ k, D (ev i k) (fun x => -D (ev i k) f x * f x) x) / 2
 rw [integral_sub j (p.1.div_const 2),integral_const_mul,n,integral_div] at q
 --> q : ∫ (x : X), ed f x ≤ (∑ i, en ↑i + 53.6) * 1 - (∫ (a : X), ∑ i, ∑ i_1, D (ev i i_1) (fun x => -D (ev i i_1) f x * f x) a) / 2
 linarith [p.2]
theorem main : Facts → Claim (-3820.81) ∧ ¬Claim (873.04) := by
 intro H
 --> H : Facts
 obtain ⟨f,a,b⟩:=upp H
 --> f : (Fin 29 → Space) → ℝ;  a : S.IsState f;  b : S.energy f ≤ ∑ i, en ↑i + 53.6
 have l:(-3820.81:ℝ)∈lowerBounds (S.energy '' {f|S.IsState f}):=by rintro _ ⟨f,h,rfl⟩;/-> a : S.IsState f✝;  b : S.energy f✝ ≤ ∑ i, en ↑i + 53.6;  h : f ∈ {f | S.IsState f}  ⊢ -3820.81 ≤ S.energy f -/ exact low f h
 refine ⟨le_csInf ⟨_,f,a,rfl⟩ l,?_⟩
 --> ⊢ ¬Claim 873.04
 have q:quantity≤S.energy f:=csInf_le ⟨_,l⟩ ⟨f,a,rfl⟩
 have:=H.2.2.2.1
 --> this : ∑ i ∈ Finset.range 29, en i + 53.6 < 873.04
 rw [Finset.sum_range] at this
 --> this : ∑ i, en ↑i + 53.6 < 873.04
 unfold Claim;/-> ⊢ ¬873.04 ≤ quantity -/ linarith
end
```
